# Two isomers of BeLiNH: bounds proved in Lean

## Problem

I want rigorous lower and upper bounds on the ground-state energy of BeLiNH at a geometry A minus that at a geometry B, in hartree. A is the radical BeLiNH (SMILES [Li][N][BeH]). B is the cluster BeLiNH. The Hamiltonian is the nonrelativistic Coulomb one, with fixed point nuclei, and each energy includes their repulsion. The Lean file below gives their positions in bohr. Each energy is the infimum over states of every spin.

## Result

The exact value is between -37.352 and 39.183.

## The claim in Lean 4

```lean
import Mathlib

open MeasureTheory

abbrev Space := EuclideanSpace ℝ (Fin 3)

/-- `N` quantum particles: their masses, their potential energy, and a condition on their wave function. -/
structure Particles (N : ℕ) where
  mass : Fin N → ℝ
  potential : (Fin N → Space) → ℝ
  Allowed : ((Fin N → Space) → ℝ) → Prop

def Particles.IsState {N : ℕ} (S : Particles N) (ψ : (Fin N → Space) → ℝ) : Prop :=
  ContDiff ℝ (⊤ : ℕ∞) ψ ∧ HasCompactSupport ψ ∧ S.Allowed ψ ∧ ∫ x, ψ x ^ 2 = 1

noncomputable def kinetic {N : ℕ} (mass : Fin N → ℝ) (ψ : (Fin N → Space) → ℝ)
    (x : Fin N → Space) : ℝ :=
  ∑ i, ∑ k, fderiv ℝ ψ x (Pi.single i (EuclideanSpace.single k 1)) ^ 2 / (2 * mass i)

noncomputable def Particles.energy {N : ℕ} (S : Particles N) (ψ : (Fin N → Space) → ℝ) : ℝ :=
  ∫ x, (kinetic S.mass ψ x + S.potential x * ψ x ^ 2)

noncomputable def Particles.groundEnergy {N : ℕ} (S : Particles N) : ℝ :=
  sInf (S.energy '' {ψ | S.IsState ψ})

/-- The Pauli principle for electrons, of which the first `up` have spin up and the rest spin down. -/
def Pauli {N : ℕ} (up : ℕ) (ψ : (Fin N → Space) → ℝ) : Prop :=
  ∀ i j : Fin N, i ≠ j → (i.val < up ↔ j.val < up) → ∀ x, ψ (x ∘ Equiv.swap i j) = -ψ x

/-- The Coulomb energy of electrons at `x`, among nuclei given as (charge, position). -/
noncomputable def coulomb {N : ℕ} (nuclei : List (ℝ × Space)) (x : Fin N → Space) : ℝ :=
  ∑ i, ((∑ j ∈ Finset.Iio i, 1 / ‖x i - x j‖) - (nuclei.map fun n => n.1 / ‖x i - n.2‖).sum)

/-- The Coulomb repulsion of the nuclei, with each pair counted once. -/
noncomputable def nuclearRepulsion : List (ℝ × Space) → ℝ
  | [] => 0
  | n :: rest => (rest.map fun m => n.1 * m.1 / ‖n.2 - m.2‖).sum + nuclearRepulsion rest

/-- `N` electrons, `up` of them with spin up, among fixed nuclei. -/
noncomputable def molecule (N up : ℕ) (nuclei : List (ℝ × Space)) : Particles N where
  mass _ := 1
  potential x := coulomb nuclei x + nuclearRepulsion nuclei
  Allowed := Pauli up

/-- The same particles, with a further condition on their wave function. -/
def Particles.restrict {N : ℕ} (S : Particles N) (P : ((Fin N → Space) → ℝ) → Prop) : Particles N :=
  { S with Allowed := fun ψ => S.Allowed ψ ∧ P ψ }

/-- The same particles, with `V` added to their potential energy. -/
def Particles.perturb {N : ℕ} (S : Particles N) (V : (Fin N → Space) → ℝ) : Particles N :=
  { S with potential := fun x => S.potential x + V x }

/-- The energy levels, by the min-max principle. They are counted from 0, with multiplicity. -/
noncomputable def Particles.level {N : ℕ} (S : Particles N) (k : ℕ) : ℝ :=
  sInf {E | ∃ ψ : Fin (k + 1) → (Fin N → Space) → ℝ, ∀ c : Fin (k + 1) → ℝ, ∑ a, c a ^ 2 = 1 →
    S.IsState (∑ a, c a • ψ a) ∧ S.energy (∑ a, c a • ψ a) ≤ E}

noncomputable def mean {N : ℕ} (f ψ : (Fin N → Space) → ℝ) : ℝ :=
  ∫ x, f x * ψ x ^ 2

/-- The value of `A` in the ground state, or its least value if there are several: the lower limit of
`A ψ` as the energy of `ψ` tends to the lowest. -/
noncomputable def Particles.groundValue {N : ℕ} (S : Particles N) (A : ((Fin N → Space) → ℝ) → ℝ) : ℝ :=
  sSup {a | ∃ ε > 0, ∀ ψ, S.IsState ψ → S.energy ψ ≤ S.groundEnergy + ε → a ≤ A ψ}

noncomputable def geometryA : List (ℝ × Space) :=
  [(3, !₂[0, 0, 3.789]), (7, !₂[0, 0, 0.453]), (4, !₂[0, 0, -2.402]),
   (1, !₂[0, 0, -4.929])]

noncomputable def geometryB : List (ℝ × Space) :=
  [(3, !₂[-2.988, -0.993, 0]), (7, !₂[-0.025, 0.618, 0]), (4, !₂[2.278, -0.973, 0]),
   (1, !₂[0.03, 2.548, 0])]

noncomputable def quantity : ℝ :=
  (molecule 15 8 geometryA).groundEnergy
    - (molecule 15 8 geometryB).groundEnergy

def Claim (bound : ℝ) : Prop :=
  bound ≤ quantity
```

## Numerical facts

These assertions were checked in ball arithmetic. The proof assumes them, as the proposition `Facts` about exact real numbers, with their definitions in the namespace `Numerics`. A body of `...` stands for an array in the certificate.

```python
# Left out here: 62 repetitive lines, which define qm_gauss_derivative, qm_gauss_coefficient, qm_boys_down, qm_hermite_coulomb, qm_expansion, qm_product, qm_overlap, qm_slopes, qm_triple.

def pz(g: Nat, i: Nat) -> Real: ...
def pc(g: Nat, i: Nat) -> Real: ...
def pb(g: Nat, i: Nat) -> Real: ...
def pk(g: Nat, i: Nat) -> Real: ...
def mu(g: Nat) -> Real: ...
def qq(g: Nat, i: Nat) -> Real: ...
def YY(g: Nat, i: Nat, j: Nat) -> Real: ...
def ee(g: Nat) -> Real: ...
def al(g: Nat, i: Nat) -> Real: ...
def AA(g: Nat, i: Nat, j: Nat) -> Real: ...
def CC(g: Nat, i: Nat, j: Nat, k: Nat) -> Real: ...
@table(2,4)
def ZZ(g: Nat, a: Nat) -> Real:
    return ((real(1) if a==0 else real(3) if a==1 else real(4) if a==2 else real(7)) if g==0 else (real(1) if a==0 else real(3) if a==1 else real(4) if a==2 else real(7)))
@table(2,4,3)
def XX(g: Nat, a: Nat, k: Nat) -> Real:
    return (((real(0) if k==0 else real(0) if k==1 else real(-4.929)) if a==0 else (real(0) if k==0 else real(0) if k==1 else real(3.789)) if a==1 else (real(0) if k==0 else real(0) if k==1 else real(-2.402)) if a==2 else (real(0) if k==0 else real(0) if k==1 else real(0.453))) if g==0 else ((real(0.03) if k==0 else real(2.548) if k==1 else real(0)) if a==0 else (real(-2.988) if k==0 else real(-0.993) if k==1 else real(0)) if a==1 else (real(2.278) if k==0 else real(-0.973) if k==1 else real(0)) if a==2 else (real(-0.025) if k==0 else real(0.618) if k==1 else real(0))))
def lo(g: Nat) -> Real:
    return (real(-114.391) if g==0 else real(-116.23))
def hi(g: Nat) -> Real:
    return (real(-77.047) if g==0 else real(-77.039))
def nr(g: Nat) -> Real:
    return sum(ZZ(g,a)*ZZ(g,b)/sqrt(sum((XX(g,a,k)-XX(g,b,k))**2 for k in range(3))) for a in range(4) for b in range(a))
def sc(g: Nat, r: Real) -> Real:
    return 2*mu(g)/sqrt(pi)*boys(0,mu(g)**2*r**2)
def an(g: Nat, a: Nat, r: Real) -> Real:
    return max(0,min(pi/2,pk(g,a)*(pb(g,a)-r)))
def ss(g: Nat, a: Nat, r: Real) -> Real:
    return sin(an(g,a,r))**2
def ll(g: Nat, a: Nat, l: Real, h: Real) -> Real:
    return 0 if pk(g,a)*(pb(g,a)-l)<0 or pi/2<pk(g,a)*(pb(g,a)-h) else pk(g,a)**2/2
def ds(x: Real, y: Real, z: Real, a: Real, b: Real, c: Real) -> Real:
    return sqrt((x-a)**2+(y-b)**2+(z-c)**2)
def wt(g: Nat, a: Nat, n: Nat) -> Real:
    return max(0,(pz(g,a)/(real(n)+1))**2/2-pc(g,a))
@table(2,60,60,3)
def cn(g: Nat, p: Nat, q: Nat, k: Nat) -> Real:
    return (al(g,p)*AA(g,p,k)+al(g,q)*AA(g,q,k))/(al(g,p)+al(g,q))
@table(2,60,60)
def kk(g: Nat, p: Nat, q: Nat) -> Real:
    return prod(qm_product(al(g,p),AA(g,p,k),0,al(g,q),AA(g,q,k),0,0) for k in range(3))
@table(2,60,60)
def SS(g: Nat, p: Nat, q: Nat) -> Real:
    return prod(qm_overlap(al(g,p),AA(g,p,k),0,al(g,q),AA(g,q,k),0) for k in range(3))
@table(2,60,60)
def HH(g: Nat, p: Nat, q: Nat) -> Real:
    return sum(prod((qm_slopes(al(g,p),AA(g,p,k),0,al(g,q),AA(g,q,k),0) if k==j else qm_overlap(al(g,p),AA(g,p,k),0,al(g,q),AA(g,q,k),0)) for k in range(3)) for j in range(3))/2-sum(ZZ(g,a)*(2*pi/(al(g,p)+al(g,q))*kk(g,p,q)*boys(0,(al(g,p)+al(g,q))*sum((cn(g,p,q,k)-XX(g,a,k))**2 for k in range(3)))) for a in range(4))
def GG(g: Nat, p: Nat, q: Nat, r: Nat, s: Nat) -> Real:
    a=al(g,p)+al(g,q)
    b=al(g,r)+al(g,s)
    return 2*pi**2*sqrt(pi/(a+b))/(a*b)*kk(g,p,q)*kk(g,r,s)*boys(0,a*b/(a+b)*sum((cn(g,p,q,k)-cn(g,r,s,k))**2 for k in range(3)))
@table(2,2,8,8)
def WW(g: Nat, s: Nat, i: Nat, j: Nat) -> Real:
    return sum(CC(g,s,j,p)*sum(SS(g,p,q)*CC(g,s,i,q) for q in range(60)) for p in range(60))-sum(WW(g,s,k,j)*WW(g,s,k,i)/WW(g,s,k,k) for k in range(i))
@table(2,2,8,60)
def UU(g: Nat, s: Nat, i: Nat, p: Nat) -> Real:
    return (CC(g,s,i,p)-sum(WW(g,s,k,i)/sqrt(WW(g,s,k,k))*UU(g,s,k,p) for k in range(i)))/sqrt(WW(g,s,i,i))
@table(2,60,60)
def PP(g: Nat, p: Nat, q: Nat) -> Real:
    return sum(UU(g,0,i,p)*UU(g,0,i,q) for i in range(8))
@table(2,60,60)
def QQ(g: Nat, p: Nat, q: Nat) -> Real:
    return sum(UU(g,1,i,p)*UU(g,1,i,q) for i in range(7))
@table(2,16384)
def stab(g: Nat,i: Nat) -> Real:
    return sc(g,i/512)
def idx(d: Nat,i: Nat,w: Nat,r: Real) -> Nat:
    return i if d==0 else idx(d-1,i-w if r<i-w else i,w//2,r)
def s2(g: Nat,r: Real) -> Real:
    i=idx(14,16383,8192,r*512)
    return stab(g,i) if r<i/512 else 0
def leaf(g: Nat,x: Real,y: Real,z: Real,h: Real) -> Nat:
    @table(4)
    def r(a: Nat) -> Real:
        return ds(x,y,z,XX(g,a,0),XX(g,a,1),XX(g,a,2))
    @table(4)
    def u(a: Nat) -> Real:
        return ss(g,a,r(a)-h)
    @table(4)
    def l(a: Nat) -> Real:
        return ss(g,a,r(a)+h)
    @table(4)
    def m(a: Nat) -> Real:
        return ZZ(g,a)-l(a)*pz(g,a)*prod((1-u(b) if a<b else 1) for b in range(4))
    return (1 if ee(g)+sum((u(a)*pc(g,a)+ll(g,a,r(a)-h,r(a)+h))*prod((1-l(b) if a<b else 1) for b in range(4))+m(a)/(r(a)+h if m(a)<0 else r(a)-h) for a in range(4))<sum(qq(g,a)*s2(g,ds(x,y,z,YY(g,a,0),YY(g,a,1),YY(g,a,2))+h) for a in range(24)) else 0) if sum((0 if m(a)<0 or h<r(a) else 1) for a in range(4))==0 else 0
def tree(g: Nat,d: Nat,x: Real,y: Real,z: Real,h: Real) -> Nat:
    return 0 if d==0 else 1 if leaf(g,x,y,z,1.7321*h)==1 else prod(tree(g,d-1,x+(real(i)-0.5)*h,y+(real(j)-0.5)*h,z+(real(k)-0.5)*h,h/2) for i in range(2) for j in range(2) for k in range(2))

assert all(all(0<pz(g,a) and 0<pk(g,a) and pz(g,a)**2/32<pc(g,a) and pb(g,a)<20 and 0<ZZ(g,a) and all(abs(XX(g,a,k))<6 for k in range(3)) for a in range(4)) and 0<mu(g) and all(0<qq(g,a) for a in range(24)) and ee(g)+sum(ZZ(g,a)/20 for a in range(4))<0 and lo(g)<nr(g)+15*(ee(g)-sc(g,0)/2)-sum(qq(g,a)*sc(g,0 if a==b else ds(YY(g,a,0),YY(g,a,1),YY(g,a,2),YY(g,b,0),YY(g,b,1),YY(g,b,2)))*qq(g,b) for a in range(24) for b in range(24))/2-2*sum(wt(g,a,0)+4*wt(g,a,1)+9*wt(g,a,2) for a in range(4)) for g in range(2))
assert all(all(0<al(g,p) for p in range(60)) and all(0<WW(g,s,i,i) for s in range(2) for i in range(8)) and nr(g)+sum((PP(g,p,q)+QQ(g,p,q))*HH(g,p,q) for p in range(60) for q in range(60))+sum(((PP(g,p,q)+QQ(g,p,q))*(PP(g,r,s)+QQ(g,r,s))-PP(g,p,s)*PP(g,q,r)-QQ(g,p,s)*QQ(g,q,r))*GG(g,p,q,r,s) for p in range(60) for q in range(60) for r in range(60) for s in range(60))/2<hi(g) for g in range(2))
assert all((tree(g,20,0,0,0,26) if g<2 else 1)==1 for g in range(8))
```

The certificate's arrays, by value or by size: pz: 2 × 4; pc: 2 × 4; pb: 2 × 4; pk: 2 × 4; mu = [1.1424337161044198, 1.1702895906662278]; qq: 2 × 24; YY: 2 × 24 × 3; ee = [-1.374412063315348, -1.5724469921130033]; al: 2 × 60; AA: 2 × 60 × 3; CC: 2 × 2 × 8 × 60.

## Proof

Comments that start with `-->` or `/->` are Lean's own output: what is new in the first goal and its hypotheses before the next tactic, apart from very long entries. In them, … is a subterm that hasn't changed since that goal or hypothesis was last shown.

```lean
-- Left out here: 1331 repetitive declarations (Config, unit, unitOf, …, Facts).
section
open QM Numerics Finset
noncomputable def nuc (g:ℕ) := nucleiOf 4 (ZZ g) (XX g)
def vv (f:ℕ→ℝ) : Space := !₂[f 0,f 1,f 2]
lemma dse (x y z a b c:ℝ) : ds x y z a b c=‖(!₂[x,y,z]:Space)-!₂[a,b,c]‖ := by
 simp [ds,EuclideanSpace.norm_eq,Fin.sum_univ_three]
lemma nre (g) : nuclearRepulsion (nuc g)=nr g := nuclearRepulsion_nucleiOf
lemma nue (g) (y:Space) : ((nuc g).map fun n=>n.1/‖y-n.2‖).sum=∑ a∈range 4,ZZ g a/‖y-vv (XX g a)‖ := sum_nucleiOf _
end

-- Module A
section
open QM Numerics Finset
def Good (g a:ℕ) := 0<pz g a ∧ 0<pk g a ∧ pz g a^2/32<pc g a ∧ pb g a<20 ∧ 0<ZZ g a ∧ ∀k<3,|XX g a k|<6
def Bd (V:Space→ℝ) (E:ℝ) := Weight V ∧ ∃ (ι:Type) (t:Finset ι) (w:ι→ℝ) (f:ι→Space→ℝ), (∀a∈t,Trial (f a) ∧ 0≤w a ∧ ∫x,f a x^2≤1) ∧ ∑a∈t,w a=E ∧ ∀u,Trial u→0≤form₁ V u u+∑a∈t,w a*(∫x,f a x*u x)^2
lemma fsh {V u:Space→ℝ} (h:Weight V) (t:Trial u) (c:ℝ) : form₁ (fun x=>c+V x) u u=c*(∫x,u x^2)+form₁ V u u := by
 rw [form₁_self h t,form₁_self (by fun_prop) t]
 --> ⊢ (∫ (x : Space), gradSq u x) / 2 + ∫ (x : Space), (c + V x) * u x ^ 2 = (c * ∫ (x : Space), u x ^ 2) + ((∫ (x : Space), gradSq u x) / 2 + ∫ (x : Space), V x * u x ^ 2)
 simp (disch:=fun_prop) only [add_mul,integral_add,integral_const_mul];/-> ⊢ (∫ (x : Space), gradSq u x) / 2 + ((c * ∫ (a : Space), u a ^ 2) + ∫ (a : Space), V a * u a ^ 2) = (c * ∫ (a : Space), u a ^ 2) + ((∫ (x : Space), gradSq u x) / 2 + ∫ (a : Space), V a * u a ^ 2) -/ ring
lemma hyd {g a} (h:Good g a) (c:Space) : Bd (fun x=>pc g a+ -pz g a/‖x-c‖) (wt g a 0+4*wt g a 1+9*wt g a 2) := by
 have T q (hq:q∈hydrogenShells 3) : Trial fun x=>hydrogenState (pz g a) q (x-c) := (trial_hydrogenState h.1 hq).comp (by fun_prop)
 have O p (hp:p∈hydrogenShells 3) q (hq:q∈hydrogenShells 3) := (integral_sub_right_eq_self _ c).trans (hydrogenState_orthonormal h.1 hp hq)
 --> O : ∀ p ∈ hydrogenShells 3, ∀ q ∈ hydrogenShells 3, ∫ (x : Space), hydrogenState (pz g a) p (x - c) * hydrogenState (pz g a) q (x - c) ∂volume = if p = q then 1 else 0
 refine ⟨by fun_prop,_,hydrogenShells 3,fun q=>wt g a (q.2.2+q.1),fun q x=>hydrogenState (pz g a) q (x-c),fun q hq=>⟨T q hq,le_max_left _ _,by simp [sq,O q hq q hq]⟩,?_,fun u t=>?_⟩
 --> ⊢ ∑ a_1 ∈ hydrogenShells 3, (fun q => wt g a (q.2.2 + q.1)) a_1 = wt g a 0 + 4 * wt g a 1 + 9 * wt g a 2
 · rw [sum_hydrogenShells];simp [sum_range_succ];/-> ⊢ wt g a 0 + wt g a 1 + wt g a 2 + (2 + 1) * (wt g a 1 + wt g a 2) + (2 * 2 + 1) * wt g a 2 = … -/ ring
 --> u : Space → ℝ;  t : Trial u
 --> ⊢ 0 ≤ form₁ … u u + ∑ a_1 ∈ hydrogenShells 3, (fun q => wt g a (q.2.2 + q.1)) a_1 * (∫ (x : Space), (fun q x => hydrogenState (pz g a) q (x - c)) a_1 x * u x) ^ 2
 have A := t.le_form₁ (by fun_prop) (fun q hq=>by have := T q hq; exact this.rapid.weight) (fun f hf=>hydrogen_shells h.1 c 3 hf)
 --> A : (bohrLevel (pz g a) 3 * ∫ (x : Space), u x ^ 2) - ∑ a_1 ∈ hydrogenShells 3, (bohrLevel (pz g a) 3 - bohrLevel (pz g a) (a_1.2.2 + a_1.1)) * (∫ (x : Space), hydrogenState (pz g a) a_1 (x - c) * u x) ^ 2 ≤ form₁ (fun x => -pz g a / ‖x - c‖) u u
 have B := QM.bessel (μ:=volume) _ (fun q hq=>(T q hq).memLp) O t.memLp
 --> B : ∑ i ∈ hydrogenShells 3, (∫ (x : Space), hydrogenState (pz g a) i (x - c) * u x) ^ 2 ≤ ∫ (x : Space), u x ^ 2
 have p : 0≤pc g a+bohrLevel (pz g a) 3 := by have := h.2.2.1; norm_num [bohrLevel];/-> this : pz g a ^ 2 / 32 < pc g a  ⊢ 0 ≤ pc g a + -(pz g a / 4) ^ 2 / 2 -/ linarith
 have C := sum_le_sum (s:=hydrogenShells 3) fun q _=>mul_le_mul_of_nonneg_right (show bohrLevel (pz g a) 3-bohrLevel (pz g a) (q.2.2+q.1)≤(pc g a+bohrLevel (pz g a) 3)+wt g a (q.2.2+q.1) by
  have : _≤wt g a (q.2.2+q.1) := le_max_right _ _
  --> this : (pz g a / (↑(q.2.2 + q.1) + 1)) ^ 2 / 2 - pc g a ≤ wt g a (q.2.2 + q.1)
  unfold bohrLevel;linarith) (sq_nonneg (∫x,hydrogenState (pz g a) q (x-c)*u x))
 --> C : ∑ i ∈ hydrogenShells 3, (bohrLevel (pz g a) 3 - bohrLevel (pz g a) (i.2.2 + i.1)) * (∫ (x : Space), hydrogenState (pz g a) i (x - c) * u x) ^ 2 ≤ ∑ i ∈ hydrogenShells 3, (pc g a + bohrLevel (pz g a) 3 + wt g a (i.2.2 + i.1)) * (∫ (x : Space), hydrogenState (pz g a) i (x - c) * u x) ^ 2
 simp only [add_mul,sum_add_distrib,←mul_sum] at C
 --> C : … ≤ pc g a * ∑ i ∈ hydrogenShells 3, … + bohrLevel (pz g a) 3 * ∑ i ∈ hydrogenShells 3, (∫ (x : Space), hydrogenState (pz g a) i (x - c) * u x) ^ 2 + ∑ x ∈ hydrogenShells 3, wt g a (x.2.2 + x.1) * (∫ (x_1 : Space), hydrogenState (pz g a) x (x_1 - c) * u x_1) ^ 2
 rw [fsh (by fun_prop) t]
 --> ⊢ 0 ≤ (pc g a * ∫ (x : Space), u x ^ 2) + form₁ (fun x => -pz g a / ‖x - c‖) u u + …
 linarith [mul_le_mul_of_nonneg_left B p]
lemma glue {V W U θ L:Space→ℝ} {E F} (a:Bd V E) (b:Bd W F) (t:Tempered θ) (hU:Weight U) (l:∀x,gradSq θ x/2≤L x) (e:∀x,U x=Real.sin (θ x)^2*V x+Real.cos (θ x)^2*W x+L x) : Bd U (F+E) := by
 obtain ⟨hV,ι,s,w,f,a,rfl,A⟩ := a
 --> hV : Weight V;  ι : Type;  s : Finset ι;  w : ι → ℝ;  f : ι → Space → ℝ
 --> a : ∀ a ∈ s, Trial (f a) ∧ 0 ≤ w a ∧ ∫ (x : Space), f a x ^ 2 ≤ 1
 --> A : ∀ (u : Space → ℝ), Trial u → 0 ≤ form₁ V u u + ∑ a ∈ s, w a * (∫ (x : Space), f a x * u x) ^ 2
 --> ⊢ Bd U (F + ∑ a ∈ s, w a)
 obtain ⟨hW,κ,r,v,g,b,rfl,B⟩ := b
 --> hW : Weight W;  κ : Type;  r : Finset κ;  v : κ → ℝ;  g : κ → Space → ℝ
 --> b : ∀ a ∈ r, Trial (g a) ∧ 0 ≤ v a ∧ ∫ (x : Space), g a x ^ 2 ≤ 1
 --> B : ∀ (u : Space → ℝ), Trial u → 0 ≤ form₁ W u u + ∑ a ∈ r, v a * (∫ (x : Space), g a x * u x) ^ 2
 --> ⊢ Bd U (∑ a ∈ r, v a + ∑ a ∈ s, w a)
 have N (f c:Space→ℝ) (h:Trial f) (k:∀x,c x^2≤1) : ∫x,(f x*c x)^2≤∫x,f x^2 := integral_mono_of_nonneg (.of_forall fun x=>sq_nonneg _) (by fun_prop) (.of_forall fun x=>by dsimp only;/-> a : ∀ a ∈ s, Trial (f✝ a) ∧ 0 ≤ w a ∧ ∫ (x : Space), f✝ a x ^ 2 ≤ 1;  A : ∀ (u : Space → ℝ), Trial u → 0 ≤ form₁ V u u + ∑ a ∈ s, w a * (∫ (x : Space), f✝ a x * u x) ^ 2;  f c : Space → ℝ;  h : Trial f;  k : ∀ (x : Space), c x ^ 2 ≤ 1;  x : Space  ⊢ (f x * c x) ^ 2 ≤ f x ^ 2 -/ nlinarith [k x,sq_nonneg (f x)])
 refine ⟨hU,_,s.disjSum r,Sum.elim w v,Sum.elim (fun a x=>f a x*Real.sin (θ x)) (fun a x=>g a x*Real.cos (θ x)),?_,by simp [add_comm],fun u hu=>?_⟩
 --> ⊢ ∀ a ∈ s.disjSum r, Trial (Sum.elim (fun a x => f a x * Real.sin (θ x)) (fun a x => g a x * Real.cos (θ x)) a) ∧ 0 ≤ Sum.elim w v a ∧ ∫ (x : Space), Sum.elim (fun a x => f a x * Real.sin (θ x)) (fun a x => g a x * Real.cos (θ x)) a x ^ 2 ≤ 1
 · rintro (i|i) hi <;> dsimp
   --> i : ι;  hi : Sum.inl i ∈ s.disjSum r
   --> ⊢ (Trial fun x => f i x * Real.sin (θ x)) ∧ 0 ≤ w i ∧ ∫ (x : Space), (f i x * Real.sin (θ x)) ^ 2 ≤ 1
   · obtain ⟨x,y,z⟩ := a i (by simpa using hi)
     --> x : Trial (f i);  y : 0 ≤ w i;  z : ∫ (x : Space), f i x ^ 2 ≤ 1
     exact ⟨by fun_prop,y,(N _ _ x fun _=>Real.sin_sq_le_one _).trans z⟩
   --> i : κ;  hi : Sum.inr i ∈ s.disjSum r
   --> ⊢ (Trial fun x => g i x * Real.cos (θ x)) ∧ 0 ≤ v i ∧ ∫ (x : Space), (g i x * Real.cos (θ x)) ^ 2 ≤ 1
   · obtain ⟨x,y,z⟩ := b i (by simpa using hi)
     --> x : Trial (g i);  y : 0 ≤ v i;  z : ∫ (x : Space), g i x ^ 2 ≤ 1
     exact ⟨by fun_prop,y,(N _ _ x fun _=>Real.cos_sq_le_one _).trans z⟩
 --> u : Space → ℝ;  hu : Trial u
 --> ⊢ 0 ≤ form₁ U u u + ∑ a ∈ s.disjSum r, Sum.elim w v a * (∫ (x : Space), Sum.elim (fun a x => f a x * Real.sin (θ x)) (fun a x => g a x * Real.cos (θ x)) a x * u x) ^ 2
 have t1 : Trial fun x=>Real.sin (θ x)*u x := by fun_prop
 have t2 : Trial fun x=>Real.cos (θ x)*u x := by fun_prop
 have C := add_nonneg (A _ t1) (B _ t2)
 --> C : 0 ≤ (form₁ V (fun x => Real.sin (θ x) * u x) fun x => Real.sin (θ x) * u x) + ∑ a ∈ s, w a * (∫ (x : Space), f a x * (Real.sin (θ x) * u x)) ^ 2 + ((form₁ W (fun x => Real.cos (θ x) * u x) fun x => Real.cos (θ x) * u x) + ∑ a ∈ r, v a * (∫ (x : Space), g a x * (Real.cos (θ x) * u x)) ^ 2)
 rw [add_add_add_comm] at C
 --> C : 0 ≤ (… + form₁ W (fun x => Real.cos (θ x) * u x) fun x => Real.cos (θ x) * u x) + (… + …)
 refine C.trans (add_le_add ?_ (by simp [sum_disjSum,mul_assoc]))
 --> ⊢ ((form₁ V (fun x => Real.sin (θ x) * u x) fun x => Real.sin (θ x) * u x) + form₁ W (fun x => Real.cos (θ x) * u x) fun x => Real.cos (θ x) * u x) ≤ form₁ U u u
 unfold form₁
 rw [←integral_add (by fun_prop) (by fun_prop)]
 refine integral_mono_ae (by fun_prop) (by fun_prop) ?_
 filter_upwards [t.ae_differentiableAt,hu.ae_differentiableAt] with x d du
 --> x : Space;  d : DifferentiableAt ℝ θ x;  du : DifferentiableAt ℝ u x
 --> ⊢ ∑ k, pd (unit k) (fun x => Real.sin (θ x) * u x) x * pd (unit k) (fun x => Real.sin (θ x) * u x) x / 2 + V x * (Real.sin (θ x) * u x * (Real.sin (θ x) * u x)) + (∑ k, pd (unit k) (fun x => Real.cos (θ x) * u x) x * pd (unit k) (fun x => Real.cos (θ x) * u x) x / 2 + W x * (Real.cos (θ x) * u x * (Real.cos (θ x) * u x))) ≤ ∑ k, pd (unit k) u x * pd (unit k) u x / 2 + U x * (u x * u x)
 simp only [pd_mul d.sin du,pd_mul d.cos du,pd_comp (Real.hasDerivAt_sin _) d,pd_comp (Real.hasDerivAt_cos _) d,e]
 have p := mul_le_mul_of_nonneg_right (l x) (sq_nonneg (u x))
 --> p : gradSq θ x / 2 * u x ^ 2 ≤ L x * u x ^ 2  ⊢ (long)
 have q := congrArg (·*(gradSq θ x*u x^2+gradSq u x)) (Real.sin_sq_add_cos_sq (θ x))
 --> q : (Real.sin (θ x) ^ 2 + Real.cos (θ x) ^ 2) * (gradSq θ x * u x ^ 2 + gradSq u x) = 1 * (gradSq θ x * u x ^ 2 + gradSq u x)
 --> ⊢ (long)
 simp only [gradSq,Fin.sum_univ_three] at p q ⊢
 --> p : (pd (unit 0) θ x ^ 2 + pd (unit 1) θ x ^ 2 + pd (unit 2) θ x ^ 2) / 2 * u x ^ 2 ≤ L x * u x ^ 2
 --> q : … * ((pd (unit 0) θ x ^ 2 + pd (unit 1) θ x ^ 2 + pd (unit 2) θ x ^ 2) * u x ^ 2 + (pd (unit 0) u x ^ 2 + pd (unit 1) u x ^ 2 + pd (unit 2) u x ^ 2)) = 1 * ((pd (unit 0) θ x ^ 2 + pd (unit 1) θ x ^ 2 + pd (unit 2) θ x ^ 2) * u x ^ 2 + (pd (unit 0) u x ^ 2 + pd (unit 1) u x ^ 2 + pd (unit 2) u x ^ 2))
 --> ⊢ (long)
 linarith only [p,q]
lemma gra {g a} (h:Good g a) (c x:Space) : gradSq (fun x=>an g a ‖x-c‖) x/2≤ll g a ‖x-c‖ ‖x-c‖ := by
 have k := h.2.1
 --> k : 0 < pk g a
 have L : LipschitzWith ⟨_,k.le⟩ fun x:Space=>pk g a*(pb g a-‖x-c‖) := .of_dist_le_mul fun x y=>by
  --> y : Space
  --> ⊢ dist (pk g a * (pb g a - ‖x - c‖)) (pk g a * (pb g a - ‖y - c‖)) ≤ ↑⟨pk g a, ⋯⟩ * dist x y
  rw [Real.dist_eq,←mul_sub,abs_mul,abs_of_pos k]
  --> ⊢ pk g a * |pb g a - ‖x - c‖ - (pb g a - ‖y - c‖)| ≤ ↑⟨pk g a, ⋯⟩ * dist x y
  refine mul_le_mul_of_nonneg_left ?_ k.le
  --> ⊢ |pb g a - ‖x - c‖ - (pb g a - ‖y - c‖)| ≤ dist x y
  simpa [dist_eq_norm,norm_sub_rev y x] using abs_norm_sub_norm_le (y-c) (x-c)
 --> L : LipschitzWith ⟨pk g a, ⋯⟩ fun x => pk g a * (pb g a - ‖x - c‖)
 unfold ll;split_ifs with H
 --> H : pk g a * (pb g a - ‖x - c‖) < 0 ∨ Real.pi / 2 < pk g a * (pb g a - ‖x - c‖)
 --> ⊢ gradSq (fun x => an g a ‖x - c‖) x / 2 ≤ 0
 · obtain ⟨v,e⟩ : ∃v:ℝ,(fun x=>an g a ‖x-c‖)=ᶠ[nhds x] fun _=>v := by
    rcases H with H|H
    --> H : pk g a * (pb g a - ‖x - c‖) < 0
    · exact ⟨0,((L.continuous.tendsto x).eventually_lt_const H).mono fun y h=>max_eq_left (min_le_of_right_le h.le)⟩
    --> H : Real.pi / 2 < pk g a * (pb g a - ‖x - c‖)
    · exact ⟨max 0 (Real.pi/2),((L.continuous.tendsto x).eventually_const_lt H).mono fun y h=>congrArg (max 0) (min_eq_left h.le)⟩
   --> v : ℝ;  e : (fun x => an g a ‖x - c‖) =ᶠ[nhds x] fun x => v
   simp [gradSq,pd,e.fderiv_eq]
 --> H : ¬(pk g a * (pb g a - ‖x - c‖) < 0 ∨ Real.pi / 2 < pk g a * (pb g a - ‖x - c‖))
 --> ⊢ gradSq (fun x => an g a ‖x - c‖) x / 2 ≤ pk g a ^ 2 / 2
 have B : ‖fderiv ℝ (fun x=>an g a ‖x-c‖) x‖≤pk g a := norm_fderiv_le_of_lipschitz ℝ ((L.const_min (Real.pi/2)).const_max 0)
 have C := pow_le_pow_left₀ (norm_nonneg _) B 2
 --> C : ‖fderiv ℝ (fun x => an g a ‖x - c‖) x‖ ^ 2 ≤ pk g a ^ 2
 rw [(EuclideanSpace.basisFun (Fin 3) ℝ).norm_dual] at C
 --> C : ∑ i, (fderiv ℝ (fun x => an g a ‖x - c‖) x) ((EuclideanSpace.basisFun (Fin 3) ℝ) i) ^ 2 ≤ pk g a ^ 2
 gcongr
 --> ⊢ gradSq (fun x => an g a ‖x - c‖) x ≤ pk g a ^ 2
 simpa [gradSq,pd,unit] using C
noncomputable def pot (g n:ℕ) (r:ℕ→ℝ) := ∑a∈range n,(ss g a (r a)*(pc g a+ -pz g a/r a)+ll g a (r a) (r a))*∏b∈range n,if a<b then 1-ss g b (r b) else 1
lemma pots (g n r) : pot g (n+1) r=Real.sin (an g n (r n))^2*(pc g n+ -pz g n/r n)+Real.cos (an g n (r n))^2*pot g n r+ll g n (r n) (r n) := by
 rw [pot,sum_range_succ,prod_eq_one (f:=fun b=>if n<b then _ else _) (fun b h=>if_neg (by simp at h;/-> b : ℕ;  h : b ≤ n  ⊢ ¬n < b -/ omega))]
 --> ⊢ (∑ x ∈ range n, (ss g x (r x) * (pc g x + -pz g x / r x) + ll g x (r x) (r x)) * ∏ b ∈ range (n + 1), if x < b then 1 - ss g b (r b) else 1) + (ss g n (r n) * (pc g n + -pz g n / r n) + ll g n (r n) (r n)) * 1 = …
 rw [sum_congr rfl fun a h=>by rw [prod_range_succ,if_pos (mem_range.1 h),←mul_assoc],←sum_mul,Real.cos_sq']
 --> ⊢ (∑ i ∈ range n, (ss g i (r i) * (pc g i + -pz g i / r i) + ll g i (r i) (r i)) * ∏ x ∈ range n, if i < x then 1 - ss g x (r x) else 1) * (1 - ss g n (r n)) + … = … + (1 - Real.sin (an g n (r n)) ^ 2) * pot g n r + ll g n (r n) (r n)
 unfold pot ss;ring
lemma bdp (g n) (h:∀a<n,Good g a) : Bd (fun x=>pot g n fun a=>‖x-vv (XX g a)‖) (∑a∈range n,(wt g a 0+4*wt g a 1+9*wt g a 2)) := by
 induction n with
 | zero =>
  --> h : ∀ a < 0, Good g a
  --> ⊢ Bd (fun x => pot g 0 fun a => ‖x - vv (XX g a)‖) (∑ a ∈ range 0, (wt g a 0 + 4 * wt g a 1 + 9 * wt g a 2))
  simp only [pot,sum_range_zero]
  --> ⊢ Bd (fun x => 0) 0
  refine ⟨by fun_prop,ℕ,∅,0,0,by simp,by simp,fun u _=>?_⟩
  --> u : Space → ℝ;  x✝ : Trial u
  --> ⊢ 0 ≤ form₁ (fun x => 0) u u + ∑ a ∈ ∅, 0 a * (∫ (x : Space), 0 a x * u x) ^ 2
  simp [form₁,←sq];/-> ⊢ 0 ≤ ∫ (x : Space), ∑ x_1, pd (unit x_1) u x ^ 2 / 2 -/ positivity
 | succ n ih =>
  --> ih : (∀ a < n, Good g a) → Bd (fun x => pot g n fun a => ‖x - vv (XX g a)‖) (∑ a ∈ range n, (wt g a 0 + 4 * wt g a 1 + 9 * wt g a 2))
  --> h : ∀ a < n + 1, Good g a
  --> ⊢ Bd (fun x => pot g (n + 1) fun a => ‖x - vv (XX g a)‖) (∑ a ∈ range (n + 1), …)
  have b := ih fun a _=>h a (by omega)
  --> b : Bd (fun x => pot g n fun a => ‖x - vv (XX g a)‖) (∑ a ∈ range n, (wt g a 0 + 4 * wt g a 1 + 9 * wt g a 2))
  have G := h n (by omega)
  --> G : Good g n
  have t : Tempered fun x=>an g n ‖x-vv (XX g n)‖ := by unfold an;/-> ⊢ Tempered fun x => max 0 (min (Real.pi / 2) (pk g n * (pb g n - ‖x - vv (XX g n)‖))) -/ fun_prop
  rw [sum_range_succ]
  --> ⊢ Bd … (∑ x ∈ range n, (wt g x 0 + 4 * wt g x 1 + 9 * wt g x 2) + (wt g n 0 + 4 * wt g n 1 + 9 * wt g n 2))
  refine glue (hyd G (vv (XX g n))) b t ?_ (gra G _) fun x=>pots _ _ _
  --> ⊢ Weight fun x => pot g (n + 1) fun a => ‖x - vv (XX g a)‖
  have M (f V:Space→ℝ) (m:Measurable f) (k:∀x,‖f x‖≤1) (w:Weight V) : Weight fun x=>f x*V x := by
   obtain ⟨n,w⟩ := w
   --> ih : (∀ a < n✝, Good g a) → Bd (fun x => pot g n✝ fun a => ‖x - vv (XX g a)‖) (∑ a ∈ range n✝, …)
   --> h : ∀ a < n✝ + 1, Good g a
   --> b : Bd (fun x => pot g n✝ fun a => ‖x - vv (XX g a)‖) (∑ a ∈ range n✝, (wt g a 0 + 4 * wt g a 1 + 9 * wt g a 2))
   --> G : Good g n✝;  t : Tempered fun x => an g n✝ ‖x - vv (XX g n✝)‖
   --> w : Integrable (fun x => V x / (1 + ‖x‖) ^ n) volume
   exact ⟨n,by simpa only [mul_div_assoc] using w.bdd_mul m.aestronglyMeasurable (.of_forall k)⟩
  simp only [pots]
  --> ⊢ Weight fun x => (Real.sin (an g n ‖x - vv (XX g n)‖) ^ 2 * (pc g n + -pz g n / ‖x - vv (XX g n)‖) + Real.cos (an g n ‖x - vv (XX g n)‖) ^ 2 * pot g n fun a => ‖x - vv (XX g a)‖) + ll g n ‖x - vv (XX g n)‖ ‖x - vv (XX g n)‖
  refine Weight.add (Weight.add (M _ _ (by unfold an;fun_prop) (by simp [Real.abs_sin_le_one]) (by fun_prop)) (M _ _ (by unfold an;fun_prop) (by simp [Real.abs_cos_le_one]) b.1)) ?_
  --> ⊢ Weight fun x => ll g n ‖x - vv (XX g n)‖ ‖x - vv (XX g n)‖
  have := M (fun x=>if pk g n*(pb g n-‖x-vv (XX g n)‖)<0 ∨ Real.pi/2<pk g n*(pb g n-‖x-vv (XX g n)‖) then 0 else 1) (fun _=>pk g n^2/2) (Measurable.ite (by rw [Set.setOf_or];apply MeasurableSet.union <;> apply measurableSet_lt <;> fun_prop) measurable_const measurable_const) (fun x=>by split_ifs <;> simp) (by fun_prop)
  --> this : Weight fun x => (if pk g n * (pb g n - ‖x - vv (XX g n)‖) < 0 ∨ Real.pi / 2 < pk g n * (pb g n - ‖x - vv (XX g n)‖) then 0 else 1) * (pk g n ^ 2 / 2)
  simpa [ll] using this
end

-- Module Lo
section
open QM Numerics Finset
lemma ssm {g a} (h:Good g a) {r s:ℝ} (l:r≤ s) : ss g a s≤ ss g a r := by
 have p := Real.pi_pos
 --> p : 0 < Real.pi
 have k := h.2.1
 --> k : 0 < pk g a
 have A r : 0≤an g a r := le_max_left _ _
 have B r : an g a r≤Real.pi/2 := max_le (by positivity) (min_le_left _ _)
 exact pow_le_pow_left₀ (Real.sin_nonneg_of_nonneg_of_le_pi (A s) (by linarith [B s])) (Real.sin_le_sin_of_le_of_le_pi_div_two (by linarith [A s]) (B r) (by unfold an;gcongr)) 2
lemma sce (g r) : sc g r=softCoulomb (mu g) r := (softCoulomb_eq_boys _ _).symm
lemma scle {g} (M:0< mu g) {r s:ℝ} (p:0≤r) (h:r ≤ s) : sc g s ≤ sc g r := by
 · simp only [sce,softCoulomb]
   --> ⊢ 2 / √Real.pi * ∫ (t : ℝ) in 0..mu g, Real.exp (-t ^ 2 * s ^ 2) ≤ 2 / √Real.pi * ∫ (t : ℝ) in 0..mu g, Real.exp (-t ^ 2 * r ^ 2)
   refine mul_le_mul_of_nonneg_left (intervalIntegral.integral_mono M.le (Continuous.intervalIntegrable (by fun_prop) _ _) (Continuous.intervalIntegrable (by fun_prop) _ _) fun t=>?_) (by positivity)
   --> t : ℝ  ⊢ Real.exp (-t ^ 2 * s ^ 2) ≤ Real.exp (-t ^ 2 * r ^ 2)
   exact Real.exp_le_exp.2 (by nlinarith only [mul_le_mul_of_nonneg_left (pow_le_pow_left₀ p h 2) (sq_nonneg t)])
lemma s2le {g} (M:0< mu g) {v:Space} {s:ℝ} (h:‖v‖ ≤ s) : s2 g s ≤ sc g ‖v‖ := by
 simp only [s2]
 --> ⊢ (if s < ↑(idx 14 16383 8192 (s * 512)) / 512 then stab g (idx 14 16383 8192 (s * 512)) else 0) ≤ sc g ‖v‖
 split_ifs with k
 --> k : s < ↑(idx 14 16383 8192 (s * 512)) / 512  ⊢ stab g (idx 14 16383 8192 (s * 512)) ≤ sc g ‖v‖
 · exact scle M (norm_nonneg v) (h.trans k.le)
 --> k : ¬s < ↑(idx 14 16383 8192 (s * 512)) / 512  ⊢ 0 ≤ sc g ‖v‖
 · rw [sce];/-> ⊢ 0 ≤ softCoulomb (mu g) ‖v‖ -/ exact softCoulomb_nonneg M.le _
def Pt (g:ℕ) (p:Space) := (∀a,0<‖p-vv (XX g a)‖)→ee g+((pot g 4 fun a=>‖p-vv (XX g a)‖)+∑a∈range 4,ZZ g a/‖p-vv (XX g a)‖)≤∑a∈range 24,qq g a*sc g ‖p-vv (YY g a)‖
section
variable (g:ℕ) (G:∀a<4,Good g a) (M:0< mu g) (Q:∀a<24,0<qq g a)
include G M Q
lemma leafok (x y z h:ℝ) (p:Space) (d:‖p-!₂[x,y,z]‖≤h) (H:leaf g x y z h=1) : Pt g p := by
 intro pos
 --> pos : ∀ (a : ℕ), 0 < ‖p - vv (XX g a)‖
 --> ⊢ ee g + ((pot g 4 fun a => ‖p - vv (XX g a)‖) + ∑ a ∈ range 4, ZZ g a / ‖p - vv (XX g a)‖) ≤ ∑ a ∈ range 24, qq g a * sc g ‖p - vv (YY g a)‖
 have D (f:ℕ→ℝ) : ds x y z (f 0) (f 1) (f 2)-h≤‖p-vv f‖ ∧ ‖p-vv f‖≤ds x y z (f 0) (f 1) (f 2)+h := by
  have := abs_le.1 (abs_norm_sub_norm_le (p-vv f) (!₂[x,y,z]-vv f))
  --> this : -‖p - vv f - (!₂[x, y, z] - vv f)‖ ≤ ‖p - vv f‖ - ‖!₂[x, y, z] - vv f‖ ∧ ‖p - vv f‖ - ‖!₂[x, y, z] - vv f‖ ≤ ‖p - vv f - (!₂[x, y, z] - vv f)‖
  rw [sub_sub_sub_cancel_right] at this
  --> this : -‖p - !₂[x, y, z]‖ ≤ ‖p - vv f‖ - ‖!₂[x, y, z] - vv f‖ ∧ ‖p - vv f‖ - ‖!₂[x, y, z] - vv f‖ ≤ ‖p - !₂[x, y, z]‖
  rw [dse,←vv];/-> ⊢ ‖!₂[x, y, z] - vv f‖ - h ≤ ‖p - vv f‖ ∧ ‖p - vv f‖ ≤ ‖!₂[x, y, z] - vv f‖ + h -/ constructor <;> linarith [this.1,this.2]
 have I {a b:Prop} [Decidable a] [Decidable b] (h:(if a then if b then 1 else 0 else 0)=1) : a∧b := by by_cases a <;> by_cases b <;> simp_all only [if_true,if_false,zero_ne_one,and_self]
 obtain ⟨A,B⟩ := I H
 --> A : (∑ a ∈ range 4, if (fun a => ZZ g a - (fun a => ss g a ((fun a => ds x y z (XX g a 0) (XX g a 1) (XX g a 2)) a + h)) a * pz g a * ∏ b ∈ range 4, if a < b then 1 - (fun a => ss g a ((fun a => ds x y z (XX g a 0) (XX g a 1) (XX g a 2)) a - h)) b else 1) a < 0 ∨ h < (fun a => ds x y z (XX g a 0) (XX g a 1) (XX g a 2)) a then 0 else 1) = 0
 refine le_trans (add_le_add le_rfl ?_) (B.le.trans (sum_le_sum fun a ha=>mul_le_mul_of_nonneg_left ?_ (Q a (mem_range.1 ha)).le))
 swap
 --> a : ℕ;  ha : a ∈ range 24
 --> ⊢ s2 g (ds x y z (YY g a 0) (YY g a 1) (YY g a 2) + h) ≤ sc g ‖p - vv (YY g a)‖
 · exact s2le M (D _).2
 rw [pot,←sum_add_distrib]
 refine sum_le_sum fun a ha=>?_
 --> a : ℕ;  ha : a ∈ range 4  ⊢ (long)
 have A' := sum_eq_zero_iff.1 A a ha
 --> A' : (if (fun a => ZZ g a - (fun a => ss g a ((fun a => ds x y z (XX g a 0) (XX g a 1) (XX g a 2)) a + h)) a * pz g a * ∏ b ∈ range 4, if a < b then 1 - (fun a => ss g a ((fun a => ds x y z (XX g a 0) (XX g a 1) (XX g a 2)) a - h)) b else 1) a < 0 ∨ h < (fun a => ds x y z (XX g a 0) (XX g a 1) (XX g a 2)) a then 0 else 1) = 0
 --> ⊢ (long)
 have Ga := G a (mem_range.1 ha)
 --> Ga : Good g a  ⊢ (long)
 obtain ⟨l,u⟩ := D (XX g a)
 --> l : ds x y z (XX g a 0) (XX g a 1) (XX g a 2) - h ≤ ‖p - vv (XX g a)‖
 --> u : ‖p - vv (XX g a)‖ ≤ ds x y z (XX g a 0) (XX g a 1) (XX g a 2) + h  ⊢ (long)
 have s0 b r : 0≤ ss g b r := sq_nonneg _
 have f0 b r : 0≤(if a<b then 1-ss g b r else 1) := by
  split_ifs;/-> h✝ : a < b  ⊢ 0 ≤ 1 - ss g b r -/ exacts [sub_nonneg.2 (Real.sin_sq_le_one _),zero_le_one]
 have P (r s:ℕ→ℝ) (h:∀b,r b≤ s b) : (∏b∈range 4,if a<b then 1-ss g b (r b) else 1)≤∏b∈range 4,if a<b then 1-ss g b (s b) else 1 := prod_le_prod (fun _ _=>f0 _ _) fun b hb=>by
  --> d : ‖p - !₂[x, y, z]‖ ≤ h✝;  H : leaf g x y z h✝ = 1
  --> D : ∀ (f : ℕ → ℝ), ds x y z (f 0) (f 1) (f 2) - h✝ ≤ ‖p - vv f‖ ∧ ‖p - vv f‖ ≤ ds x y z (f 0) (f 1) (f 2) + h✝
  --> A : (∑ a ∈ range 4, if (fun a => ZZ g a - (fun a => ss g a (… + h✝)) a * pz g a * ∏ b ∈ range 4, if a < b then 1 - (fun a => ss g a (… - h✝)) b else 1) a < 0 ∨ h✝ < … then 0 else 1) = 0
  --> A' : (if (fun a => ZZ g a - (fun a => ss g a (… + h✝)) a * pz g a * ∏ b ∈ range 4, if a < b then 1 - (fun a => ss g a (… - h✝)) b else 1) a < 0 ∨ h✝ < … then 0 else 1) = 0
  --> l : ds x y z (XX g a 0) (XX g a 1) (XX g a 2) - h✝ ≤ ‖p - vv (XX g a)‖
  --> u : ‖p - vv (XX g a)‖ ≤ ds x y z (XX g a 0) (XX g a 1) (XX g a 2) + h✝;  r s : ℕ → ℝ
  --> h : ∀ (b : ℕ), r b ≤ s b;  b : ℕ;  hb : b ∈ range 4
  --> ⊢ (if a < b then 1 - ss g b (r b) else 1) ≤ if a < b then 1 - ss g b (s b) else 1
  split_ifs <;> linarith only [ssm (G b (mem_range.1 hb)) (h b)]
 have K {s c z r L T Z X m R:ℝ} (r0:0<r) (l:R-h≤r) (u:r≤R+h) (o:(if m<0 ∨ h<R then 0 else 1)=0) (i:(s*c+L)*T≤X) (j:Z-s*z*T≤ m) : (s*(c+ -z/r)+L)*T+Z/r≤X+m/(if m<0 then R+h else R-h) := by
  rw [show (s*(c+ -z/r)+L)*T+Z/r=(s*c+L)*T+(Z-s*z*T)/r by ring]
  --> ⊢ (s * c + L) * T + (Z - s * z * T) / r ≤ X + m / if m < 0 then R + h else R - h
  refine add_le_add i ((div_le_div_of_nonneg_right j r0.le).trans ?_)
  --> ⊢ m / r ≤ m / if m < 0 then R + h else R - h
  split_ifs with n
  --> n : m < 0  ⊢ m / r ≤ m / (R + h)
  · rw [div_le_div_iff₀ r0 (r0.trans_le u)];/-> ⊢ m * (R + h) ≤ m * r -/ nlinarith only [n,u]
  --> n : ¬m < 0  ⊢ m / r ≤ m / (R - h)
  · exact div_le_div_of_nonneg_left (not_lt.1 n) (by simpa [n] using o) l
 have c0 : 0≤pc g a := le_trans (by positivity) Ga.2.2.1.le
 refine K (pos a) l u A' ?_ ?_
 · refine mul_le_mul (add_le_add (mul_le_mul_of_nonneg_right (ssm Ga l) c0) ?_) (P _ _ fun b=>(D _).2) (prod_nonneg fun _ _=>f0 _ _) (add_nonneg (mul_nonneg (s0 _ _) c0) (by unfold ll;/-> ⊢ 0 ≤ if pk g a * (pb g a - ((fun a => ds x y z (XX g a 0) (XX g a 1) (XX g a 2)) a - h)) < 0 ∨ Real.pi / 2 < pk g a * (pb g a - ((fun a => ds x y z (XX g a 0) (XX g a 1) (XX g a 2)) a + h)) then 0 else pk g a ^ 2 / 2 -/ positivity))
   --> ⊢ ll g a ‖p - vv (XX g a)‖ ‖p - vv (XX g a)‖ ≤ ll g a ((fun a => ds x y z (XX g a 0) (XX g a 1) (XX g a 2)) a - h) ((fun a => ds x y z (XX g a 0) (XX g a 1) (XX g a 2)) a + h)
   simp only [ll];split_ifs with i j j <;> try first | exact le_rfl | positivity
   --> i : ¬(pk g a * (pb g a - ‖p - vv (XX g a)‖) < 0 ∨ Real.pi / 2 < pk g a * (pb g a - ‖p - vv (XX g a)‖))
   --> j : pk g a * (pb g a - (ds x y z (XX g a 0) (XX g a 1) (XX g a 2) - h)) < 0 ∨ Real.pi / 2 < pk g a * (pb g a - (ds x y z (XX g a 0) (XX g a 1) (XX g a 2) + h))
   --> ⊢ pk g a ^ 2 / 2 ≤ 0
   exact (i (j.imp (fun j=>by nlinarith only [j,l,Ga.2.1]) (fun j=>by nlinarith only [j,u,Ga.2.1]))).elim
 --> ⊢ (ZZ g a - ss g a ‖p - vv (XX g a)‖ * pz g a * ∏ b ∈ range 4, if a < b then 1 - ss g b ‖p - vv (XX g b)‖ else 1) ≤ (fun a => ZZ g a - (fun a => ss g a ((fun a => ds x y z (XX g a 0) (XX g a 1) (XX g a 2)) a + h)) a * pz g a * ∏ b ∈ range 4, if a < b then 1 - (fun a => ss g a ((fun a => ds x y z (XX g a 0) (XX g a 1) (XX g a 2)) a - h)) b else 1) a
 · exact sub_le_sub_left (mul_le_mul (mul_le_mul_of_nonneg_right (ssm Ga u) Ga.1.le) (P _ _ fun b=>(D _).1) (prod_nonneg fun _ _=>f0 _ _) (mul_nonneg (s0 _ _) Ga.1.le)) _
lemma treeok (p:Space) (d:ℕ) : ∀x y z h:ℝ,|p 0-x|≤h→|p 1-y|≤h→|p 2-z|≤h→tree g d x y z h≠0→Pt g p := by
 induction d with
 --> ⊢ ∀ (x y z h : ℝ), |p.ofLp 0 - x| ≤ h → |p.ofLp 1 - y| ≤ h → |p.ofLp 2 - z| ≤ h → tree g 0 x y z h ≠ 0 → Pt g p
 | zero => intro x y z h _ _ _ H;rw [tree] at H;/-> x y z h : ℝ;  a✝² : |p.ofLp 0 - x| ≤ h;  a✝¹ : |p.ofLp 1 - y| ≤ h;  a✝ : |p.ofLp 2 - z| ≤ h;  H : (if 0 = 0 then 0 else if leaf g x y z (1.7321 * h) = 1 then 1 else ∏ i ∈ range 2, ∏ j ∈ range 2, ∏ k ∈ range 2, tree g (0 - 1) (x + (↑i - 0.5) * h) (y + (↑j - 0.5) * h) (z + (↑k - 0.5) * h) (h / 2)) ≠ 0 -/ simp at H
 | succ d ih =>
  --> ih : ∀ (x y z h : ℝ), |p.ofLp 0 - x| ≤ h → |p.ofLp 1 - y| ≤ h → |p.ofLp 2 - z| ≤ h → tree g d x y z h ≠ 0 → Pt g p
  --> ⊢ ∀ (x y z h : ℝ), |p.ofLp 0 - x| ≤ h → |p.ofLp 1 - y| ≤ h → |p.ofLp 2 - z| ≤ h → tree g (d + 1) x y z h ≠ 0 → Pt g p
  intro x y z h a b c H
  --> x y z h : ℝ;  a : |p.ofLp 0 - x| ≤ h;  b : |p.ofLp 1 - y| ≤ h;  c : |p.ofLp 2 - z| ≤ h
  --> H : tree g (d + 1) x y z h ≠ 0
  rw [tree,if_neg (by omega)] at H
  --> H : (if leaf g x y z (1.7321 * h) = 1 then 1 else ∏ i ∈ range 2, ∏ j ∈ range 2, ∏ k ∈ range 2, tree g (d + 1 - 1) (x + (↑i - 0.5) * h) (y + (↑j - 0.5) * h) (z + (↑k - 0.5) * h) (h / 2)) ≠ 0
  split_ifs at H with L
  --> L : leaf g x y z (1.7321 * h) = 1;  H : 1 ≠ 0
  · refine leafok g G M Q _ _ _ _ p ?_ L
    --> ⊢ ‖p - !₂[x, y, z]‖ ≤ 1.7321 * h
    have h0 := (abs_nonneg _).trans a
    --> h0 : 0 ≤ h
    have S {t:ℝ} (k:|t|≤h) : t^2≤h^2 := sq_le_sq' (abs_le.1 k).1 (abs_le.1 k).2
    rw [EuclideanSpace.norm_eq,Real.sqrt_le_left (by positivity)]
    --> ⊢ ∑ i, ‖(p - !₂[x, y, z]).ofLp i‖ ^ 2 ≤ (1.7321 * h) ^ 2
    simp [Fin.sum_univ_three];/-> ⊢ (p.ofLp 0 - x) ^ 2 + (p.ofLp 1 - y) ^ 2 + (p.ofLp 2 - z) ^ 2 ≤ (1.7321 * h) ^ 2 -/ nlinarith only [S a,S b,S c,sq_nonneg h]
  --> L : ¬leaf g x y z (1.7321 * h) = 1
  --> H : ∏ i ∈ range 2, ∏ j ∈ range 2, ∏ k ∈ range 2, tree g (d + 1 - 1) (x + (↑i - 0.5) * h) (y + (↑j - 0.5) * h) (z + (↑k - 0.5) * h) (h / 2) ≠ 0
  have S {t x:ℝ} (k:|t-x|≤h) : ∃i∈range 2,|t-(x+((i:ℕ)-0.5)*h)|≤h/2 := by
   obtain ⟨k,l⟩ := abs_le.1 k
   --> k : -h ≤ t - x;  l : t - x ≤ h
   rcases le_total t x with o|o
   --> o : t ≤ x
   · exact ⟨0,by simp,by rw [abs_le];push_cast;/-> ⊢ -(h / 2) ≤ t - (x + (0 - 0.5) * h) ∧ t - (x + (0 - 0.5) * h) ≤ h / 2 -/ constructor <;> linarith⟩
   --> o : x ≤ t
   · exact ⟨1,by simp,by rw [abs_le];push_cast;/-> ⊢ -(h / 2) ≤ t - (x + (1 - 0.5) * h) ∧ t - (x + (1 - 0.5) * h) ≤ h / 2 -/ constructor <;> linarith⟩
  obtain ⟨i,hi,a⟩ := S a
  --> i : ℕ;  hi : i ∈ range 2;  a : |p.ofLp 0 - (x + (↑i - 0.5) * h)| ≤ h / 2
  obtain ⟨j,hj,b⟩ := S b
  --> j : ℕ;  hj : j ∈ range 2;  b : |p.ofLp 1 - (y + (↑j - 0.5) * h)| ≤ h / 2
  obtain ⟨k,hk,c⟩ := S c
  --> k : ℕ;  hk : k ∈ range 2;  c : |p.ofLp 2 - (z + (↑k - 0.5) * h)| ≤ h / 2
  exact ih _ _ _ _ a b c (prod_ne_zero_iff.1 (prod_ne_zero_iff.1 (prod_ne_zero_iff.1 H i hi) j hj) k hk)
variable (F:ee g+∑a∈range 4,ZZ g a/20<0) (T:tree g 20 0 0 0 26=1)
include F T
lemma allok (p) : Pt g p := by
 by_cases h:∀k,|p k-0|≤26
 --> h : ∀ (k : Fin 3), |p.ofLp k - 0| ≤ 26
 · exact treeok g G M Q p 20 _ _ _ _ (h 0) (h 1) (h 2) (by omega)
 --> h : ¬∀ (k : Fin 3), |p.ofLp k - 0| ≤ 26
 push Not at h
 --> h : ∃ k, 26 < |p.ofLp k - 0|
 obtain ⟨k,h⟩ := h
 --> k : Fin 3;  h : 26 < |p.ofLp k - 0|
 intro _
 --> a✝ : ∀ (a : ℕ), 0 < ‖p - vv (XX g a)‖
 --> ⊢ ee g + ((pot g 4 fun a => ‖p - vv (XX g a)‖) + ∑ a ∈ range 4, ZZ g a / ‖p - vv (XX g a)‖) ≤ ∑ a ∈ range 24, qq g a * sc g ‖p - vv (YY g a)‖
 refine le_trans (add_le_add le_rfl ?_) (F.le.trans (sum_nonneg fun a ha=>mul_nonneg (Q a (mem_range.1 ha)).le (by rw [sce];/-> a : ℕ;  ha : a ∈ range 24  ⊢ 0 ≤ softCoulomb (mu g) ‖p - vv (YY g a)‖ -/ exact softCoulomb_nonneg M.le _)))
 --> ⊢ (pot g 4 fun a => ‖p - vv (XX g a)‖) + ∑ a ∈ range 4, ZZ g a / ‖p - vv (XX g a)‖ ≤ ∑ a ∈ range 4, ZZ g a / 20
 rw [pot,←sum_add_distrib]
 --> ⊢ ∑ x ∈ range 4, (((ss g x ‖p - vv (XX g x)‖ * (pc g x + -pz g x / ‖p - vv (XX g x)‖) + ll g x ‖p - vv (XX g x)‖ ‖p - vv (XX g x)‖) * ∏ b ∈ range 4, if x < b then 1 - ss g b ‖p - vv (XX g b)‖ else 1) + ZZ g x / ‖p - vv (XX g x)‖) ≤ ∑ a ∈ range 4, ZZ g a / 20
 refine sum_le_sum fun a ha=>?_
 --> a : ℕ;  ha : a ∈ range 4
 --> ⊢ ((ss g a ‖p - vv (XX g a)‖ * (pc g a + -pz g a / ‖p - vv (XX g a)‖) + ll g a ‖p - vv (XX g a)‖ ‖p - vv (XX g a)‖) * ∏ b ∈ range 4, if a < b then 1 - ss g b ‖p - vv (XX g b)‖ else 1) + ZZ g a / ‖p - vv (XX g a)‖ ≤ ZZ g a / 20
 obtain ⟨_,K,_,B,Z,X⟩ := G a (mem_range.1 ha)
 --> left✝¹ : 0 < pz g a;  K : 0 < pk g a;  left✝ : pz g a ^ 2 / 32 < pc g a;  B : pb g a < 20
 --> Z : 0 < ZZ g a;  X : ∀ k < 3, |XX g a k| < 6
 have r : 20≤‖p-vv (XX g a)‖ := by
  have e : vv (XX g a) k=XX g a k := by fin_cases k <;> rfl
  have := PiLp.norm_apply_le (p-vv (XX g a)) k
  --> this : ‖(p - vv (XX g a)).ofLp k‖ ≤ ‖p - vv (XX g a)‖
  simp [e] at this h
  --> this : |p.ofLp k - XX g a ↑k| ≤ ‖p - vv (XX g a)‖;  h : 26 < |p.ofLp k|
  linarith [X k k.2,abs_sub_abs_le_abs_sub (p k) (XX g a k)]
 have n : pk g a*(pb g a-‖p-vv (XX g a)‖)<0 := mul_neg_of_pos_of_neg K (by linarith)
 have s : ss g a ‖p-vv (XX g a)‖=0 := by rw [ss,an,max_eq_left (min_le_of_right_le n.le)];/-> ⊢ Real.sin 0 ^ 2 = 0 -/ simp
 simp [s,ll,n];/-> ⊢ ZZ g a / ‖p - vv (XX g a)‖ ≤ ZZ g a / 20 -/ gcongr
lemma lowerB (H:lo g<nr g+15*(ee g-sc g 0/2)-(∑a∈range 24,∑b∈range 24,qq g a*sc g (if a=b then 0 else ds (YY g a 0) (YY g a 1) (YY g a 2) (YY g b 0) (YY g b 1) (YY g b 2))*qq g b)/2-2*∑a∈range 4,(wt g a 0+4*wt g a 1+9*wt g a 2)) : lo g≤(molecule 15 8 (nuc g)).groundEnergy := by
 have e a b : (if a=b then 0 else ds (YY g a 0) (YY g a 1) (YY g a 2) (YY g b 0) (YY g b 1) (YY g b 2))=‖vv (YY g a)-vv (YY g b)‖ := by
  split_ifs with h
  --> h : a = b  ⊢ 0 = ‖vv (YY g a) - vv (YY g b)‖
  · simp [h]
  --> h : ¬a = b
  --> ⊢ ds (YY g a 0) (YY g a 1) (YY g a 2) (YY g b 0) (YY g b 1) (YY g b 2) = ‖vv (YY g a) - vv (YY g b)‖
  · exact dse ..
 simp only [e] at H
 --> H : lo g < nr g + 15 * (ee g - sc g 0 / 2) - (∑ x ∈ range 24, ∑ x_1 ∈ range 24, qq g x * sc g ‖vv (YY g x) - vv (YY g x_1)‖ * qq g x_1) / 2 - …
 obtain ⟨W,ι,t,w,f,a,E,A⟩ := bdp g 4 G
 --> W : Weight fun x => pot g 4 fun a => ‖x - vv (XX g a)‖;  ι : Type;  t : Finset ι;  w : ι → ℝ
 --> f : ι → Space → ℝ;  a : ∀ a ∈ t, Trial (f a) ∧ 0 ≤ w a ∧ ∫ (x : Space), f a x ^ 2 ≤ 1
 --> E : ∑ a ∈ t, w a = ∑ a ∈ range 4, (wt g a 0 + 4 * wt g a 1 + 9 * wt g a 2)
 --> A : ∀ (u : Space → ℝ), Trial u → 0 ≤ form₁ (fun x => pot g 4 fun a => ‖x - vv (XX g a)‖) u u + ∑ a ∈ t, w a * (∫ (x : Space), f a x * u x) ^ 2
 rw [←E] at H
 --> H : lo g < … - 2 * ∑ a ∈ t, w a
 set V := fun x=>pot g 4 fun a=>‖x-vv (XX g a)‖
 have R := regular_molecule 15 8 (nuc g)
 --> R : Regular (molecule 15 8 (nuc g))
 have P : ∀ᵐ x:Config 15,lo g+2*∑a∈t,w a+∑i,V (x i)≤(molecule 15 8 (nuc g)).potential x := by
  filter_upwards [ae_distinct,ae_all_iff.2 fun i:Fin 15=>ae_all_iff.2 fun a=>ae_particle (volume.ae_ne (vv (XX g a))) i] with x d n
  --> x : Config 15;  d : ∀ (i j : Fin 15), i ≠ j → x i ≠ x j
  --> n : ∀ (i : Fin 15) (i_1 : ℕ), x i ≠ vv (XX g i_1)
  have o := (posKernel_softCoulomb M.le).onsager x (range 24) (qq g) (fun a=>vv (YY g a))
  --> o : ∑ i, (∑ a ∈ range 24, qq g a * softCoulomb (mu g) ‖x i - vv (YY g a)‖ - softCoulomb (mu g) ‖x i - x i‖ / 2) - (∑ a ∈ range 24, ∑ b ∈ range 24, qq g a * softCoulomb (mu g) ‖vv (YY g a) - vv (YY g b)‖ * qq g b) / 2 ≤ ∑ i, ∑ j < i, softCoulomb (mu g) ‖x i - x j‖
  replace o := o.trans (sum_le_sum fun i _=>sum_le_sum fun j h=>softCoulomb_le _ (norm_sub_pos_iff.2 (d i j (mem_Iio.1 h).ne')))
  --> o : … ≤ ∑ i, ∑ i_1 < i, 1 / ‖x i - x i_1‖
  have p := sum_le_sum (s:=univ) fun i _=>allok g G M Q F T (x i) fun a=>norm_sub_pos_iff.2 (n i a)
  --> p : ∑ i, (ee g + ((pot g 4 fun a => ‖x i - vv (XX g a)‖) + ∑ a ∈ range 4, ZZ g a / ‖x i - vv (XX g a)‖)) ≤ ∑ i, ∑ a ∈ range 24, qq g a * sc g ‖x i - vv (YY g a)‖
  simp only [molecule,coulomb,nre,nue,V,←sce,sub_self,norm_zero,sum_add_distrib,sum_sub_distrib,sum_const,card_univ,Fintype.card_fin,nsmul_eq_mul,Nat.cast_ofNat] at o p ⊢
  --> o : ∑ x_1, ∑ x_2 ∈ range 24, qq g x_2 * sc g ‖x x_1 - vv (YY g x_2)‖ - 15 * (sc g 0 / 2) - (∑ x ∈ range 24, ∑ x_1 ∈ range 24, qq g x * sc g ‖vv (YY g x) - vv (YY g x_1)‖ * qq g x_1) / 2 ≤ ∑ i, ∑ i_1 < i, 1 / ‖x i - x i_1‖
  --> p : 15 * ee g + ((∑ x_1, pot g 4 fun a => ‖x x_1 - vv (XX g a)‖) + ∑ x_1, ∑ a ∈ range 4, ZZ g a / ‖x x_1 - vv (XX g a)‖) ≤ …
  --> ⊢ (lo g + 2 * ∑ a ∈ t, w a + ∑ x_1, pot g 4 fun a => ‖x x_1 - vv (XX g a)‖) ≤ ∑ x_1, ∑ j < x_1, 1 / ‖x x_1 - x j‖ - ∑ x_1, ∑ a ∈ range 4, ZZ g a / ‖x x_1 - vv (XX g a)‖ + nr g
  linarith only [o,p,H]
 clear_value V
 refine R.le_groundEnergy_iff_states.2 fun ψ ⟨s,c,p,n⟩=>?_
 --> ψ : (Fin 15 → Space) → ℝ;  x✝ : (molecule 15 8 (nuc g)).IsState ψ;  s : ContDiff ℝ (↑⊤) ψ
 --> c : HasCompactSupport ψ;  p : (molecule 15 8 (nuc g)).Allowed ψ
 --> n : ∫ (x : Fin 15 → Space), ψ x ^ 2 = 1  ⊢ lo g ≤ (molecule 15 8 (nuc g)).energy ψ
 have τ : Test ψ := ⟨s,c⟩
 have S s := filling_squares (e:=0) (up:=8) s (by simp) p τ W (fun i h=>(a i h).1.rapid) (fun i h=>(a i h).2.1) (fun u h=>by simpa using A u h.trial)
 --> S : ∀ (s : ℕ), (↑(spinCount 15 8 s) * 0 - ∑ a ∈ t, w a * ∫ (y : Space), f a y ^ 2) * ∫ (x : Config 15), ψ x ^ 2 ≤ ∑ i with spin 8 i = s, ((∫ (x : Config 15), gradSqOf i ψ x) / 2 + ∫ (x : Config 15), V (x i) * ψ x ^ 2)
 have B := add_spins (S 0) (S 1)
 --> B : ((↑(spinCount 15 8 0) * 0 - ∑ a ∈ t, w a * ∫ (y : Space), f a y ^ 2) * ∫ (x : Config 15), ψ x ^ 2) + (↑(spinCount 15 8 1) * 0 - ∑ a ∈ t, w a * ∫ (y : Space), f a y ^ 2) * ∫ (x : Config 15), ψ x ^ 2 ≤ ∑ i, ((∫ (x : Config 15), gradSqOf i ψ x) / 2 + ∫ (x : Config 15), V (x i) * ψ x ^ 2)
 have C := sum_le_sum fun i h=>mul_le_of_le_one_right (a i h).2.1 (a i h).2.2
 --> C : ∑ i ∈ t, w i * ∫ (x : Space), f i x ^ 2 ≤ ∑ i ∈ t, w i
 have Rw := R.weight
 --> Rw : Weight (molecule 15 8 (nuc g)).potential
 have I (i:Fin 15) : Integrable fun x:Config 15=>V (x i)*ψ x^2 := by fun_prop
 generalize hk:lo g+2*∑a∈t,w a=k at P
 --> k : ℝ;  hk : lo g + 2 * ∑ a ∈ t, w a = k
 --> P : ∀ᵐ (x : Config 15), k + ∑ i, V (x i) ≤ (molecule 15 8 (nuc g)).potential x
 have D := integral_mono_ae (by fun_prop) (by fun_prop) (P.mono fun x h=>mul_le_mul_of_nonneg_right h (sq_nonneg (ψ x)))
 --> D : ∫ (x : Config 15), (k + ∑ i, V (x i)) * ψ x ^ 2 ≤ ∫ (x : Config 15), (molecule 15 8 (nuc g)).potential x * ψ x ^ 2
 simp only [add_mul,sum_mul] at D
 --> D : ∫ (x : Config 15), k * ψ x ^ 2 + ∑ i, V (x i) * ψ x ^ 2 ≤ …
 rw [integral_add (by fun_prop) (integrable_finsetSum _ fun i _=>I i),integral_finsetSum _ fun i _=>I i,integral_const_mul,n] at D
 --> D : k * 1 + ∑ i, ∫ (a : Config 15), V (a i) * ψ a ^ 2 ≤ …
 rw [energy_eq Rw τ.trial]
 --> ⊢ lo g ≤ ∑ i, (∫ (x : Config 15), gradSqOf i ψ x) / (2 * (molecule 15 8 (nuc g)).mass i) + ∫ (x : Fin 15 → Space), (molecule 15 8 (nuc g)).potential x * ψ x ^ 2
 simp only [show ∀i,(molecule 15 8 (nuc g)).mass i=1 from fun _=>rfl,mul_one]
 --> ⊢ lo g ≤ ∑ x, (∫ (x_1 : Config 15), gradSqOf x ψ x_1) / 2 + …
 norm_num [n,spinCount,sum_add_distrib] at B
 --> B : -… ≤ (∑ x, (∫ (x_1 : Config 15), gradSqOf x ψ x_1) / 2 + ∑ x, ∫ (x_1 : Config 15), V (x_1 x) * ψ x_1 ^ 2) + …
 linarith only [B,C,D,hk]
end
end

-- Module Up
section
open QM Numerics Finset
noncomputable def bas (g p:ℕ) := gto (al g p) (vv (AA g p)) 0
lemma upperB (g) (h:∀p<60,0<al g p) (w:∀s<2,∀i<8,0<WW g s i i) : (molecule 15 8 (nuc g)).groundEnergy ≤ nr g+∑p∈range 60,∑q∈range 60,(PP g p q+QQ g p q)*HH g p q+(∑p∈range 60,∑q∈range 60,∑r∈range 60,∑s∈range 60,((PP g p q+QQ g p q)*(PP g r s+QQ g r s)-PP g p s*PP g q r-QQ g p s*QQ g q r)*GG g p q r s)/2 := by
 have T p (hp:p<60) : Trial (bas g p) := by
  have := h p hp
  --> this : 0 < al g p
  unfold bas; /-> ⊢ Trial (gto (al g p) (vv (AA g p)) 0) -/ fun_prop (disch:=assumption)
 have P {p q} (a:p∈range 60) (b:q∈range 60) := add_pos (h p (mem_range.1 a)) (h q (mem_range.1 b))
 --> P : ∀ {p q : ℕ}, p ∈ range 60 → q ∈ range 60 → 0 < al g p + al g q
 have O s (hs:s<2) n (hn:n≤8) : Orbitals n (combine 60 (bas g) (UU g s)) := by
  refine orbitals_of_gramSchmidt T (SS g) (CC g s) (WW g s) ?_ ?_ ?_ (fun i hi=>w s hs i (by omega))
  --> ⊢ ∀ p < 60, ∀ q < 60, ∫ (y : Space), bas g p y * bas g q y = SS g p q
  · intro p a q b
    --> p : ℕ;  a : p < 60;  q : ℕ;  b : q < 60
    rw [bas,bas,gto_overlap (add_pos (h p a) (h q b))]
    --> ⊢ ∏ k, qm_overlap (al g p) ((vv (AA g p)).ofLp k) (0 k) (al g q) ((vv (AA g q)).ofLp k) (0 k) = SS g p q
    simp [SS,prod_range_succ,Fin.prod_univ_three,vv]
  --> ⊢ ∀ j < n, ∀ i ≤ j, WW g s i j = ∑ p ∈ range 60, CC g s j p * ∑ q ∈ range 60, SS g p q * CC g s i q - ∑ k ∈ range i, WW g s k j * WW g s k i / WW g s k k
  · intro j _ i _; /-> j : ℕ;  a✝¹ : j < n;  i : ℕ;  a✝ : i ≤ j -/ rw [WW] <;> simp only [←sum_attach (range i),Finset.sum_range (n:=i)]
  --> ⊢ ∀ (i p : ℕ), UU g s i p = (CC g s i p - ∑ k ∈ range i, WW g s k i / √(WW g s k k) * UU g s k p) / √(WW g s i i)
  · intro i p; /-> i p : ℕ -/ rw [UU] <;> simp only [Finset.sum_range (n:=i)]
 have a := O 0 (by simp) 8 le_rfl
 --> a : Orbitals 8 (combine 60 (bas g) (UU g 0))
 have b := O 1 (by simp) 7 (by simp)
 --> b : Orbitals 7 (combine 60 (bas g) (UU g 1))
 obtain ⟨t,u,v⟩ := occupy_spec (N:=15) a b rfl
 --> t : Trial (occupy 15 8 (combine 60 (bas g) (UU g 0)) (combine 60 (bas g) (UU g 1)))
 --> u : Pauli 8 (occupy 15 8 (combine 60 (bas g) (UU g 0)) (combine 60 (bas g) (UU g 1)))
 --> v : ∫ (x : Config 15), occupy 15 8 (combine 60 (bas g) (UU g 0)) (combine 60 (bas g) (UU g 1)) x ^ 2 = 1
 refine (regular_molecule _ _ _).groundEnergy_le ((smoothable_pauli 8).admits t u) (by rw [v];simp) (le_of_eq ?_)
 --> ⊢ (molecule 15 8 (nuc g)).energy (occupy 15 8 (combine 60 (bas g) (UU g 0)) (combine 60 (bas g) (UU g 1))) = (… + …) * ∫ (x : Config 15), occupy 15 8 (combine 60 (bas g) (UU g 0)) (combine 60 (bas g) (UU g 1)) x ^ 2
 rw [v,mul_one,←form_self,(elements_molecule 15 8 _).density (P:=PP g) (Q:=QQ g) T a b rfl (fun _ _=>rfl) (fun _ _=>rfl),nre]
 refine congrArg₂ (fun a b:ℝ=>nr g+a+b/2) ?_ ?_
 --> ⊢ ∑ p ∈ range 60, ∑ q ∈ range 60, (PP g p q + QQ g p q) * form₁ (fun y => -(List.map (fun n => n.1 / ‖y - n.2‖) (nuc g)).sum) (bas g p) (bas g q) = …
 · refine sum_congr rfl fun p hp=>sum_congr rfl fun q hq=>congrArg _ ?_
   --> p : ℕ;  hp : p ∈ range 60;  q : ℕ;  hq : q ∈ range 60
   --> ⊢ form₁ (fun y => -(List.map (fun n => n.1 / ‖y - n.2‖) (nuc g)).sum) (bas g p) (bas g q) = HH g p q
   have tp := T p (mem_range.1 hp)
   --> tp : Trial (bas g p)
   have tq := T q (mem_range.1 hq)
   --> tq : Trial (bas g q)
   trans (∑k,∫x,pd (unit k) (bas g p) x*pd (unit k) (bas g q) x)/2-∑a∈range 4,ZZ g a*∫x,1/‖x-vv (XX g a)‖*(bas g p x*bas g q x)
   --> ⊢ … = (∑ k, ∫ (x : Space), pd (unit k) (bas g p) x * pd (unit k) (bas g q) x) / 2 - ∑ a ∈ range 4, ZZ g a * ∫ (x : Space), 1 / ‖x - vv (XX g a)‖ * (bas g p x * bas g q x)
   · simp only [nue,form₁,neg_mul,sum_mul,←sub_eq_add_neg]
     --> ⊢ ∫ (x : Space), ∑ k, … / 2 - ∑ i ∈ range 4, ZZ g i / ‖x - vv (XX g i)‖ * (bas g p x * bas g q x) = (∑ k, ∫ (x : Space), pd (unit k) (bas g p) x * pd (unit k) (bas g q) x) / 2 - …
     simp (disch:=intros;fun_prop) only [integral_sub,integral_finsetSum,integral_div,sum_div]
     --> ⊢ ∑ x, (∫ (a : Space), pd (unit x) (bas g p) a * pd (unit x) (bas g q) a) / 2 - ∑ i ∈ range 4, ∫ (a : Space), ZZ g i / ‖a - vv (XX g i)‖ * (bas g p a * bas g q a) = ∑ i, (∫ (x : Space), pd (unit i) (bas g p) x * pd (unit i) (bas g q) x) / 2 - …
     simp only [←integral_const_mul,←mul_assoc,mul_one_div]
   --> ⊢ (∑ k, ∫ (x : Space), pd (unit k) (bas g p) x * pd (unit k) (bas g q) x) / 2 - ∑ a ∈ range 4, ZZ g a * ∫ (x : Space), 1 / ‖x - vv (XX g a)‖ * (bas g p x * bas g q x) = HH g p q
   simp only [bas,gto_slopes (P hp hq),gto_coulomb (P hp hq),HH]
   refine congrArg₂ _ ?_ (sum_congr rfl fun a _=>congrArg _ ?_)
   --> ⊢ (∑ k, ∏ x, if x = k then qm_slopes (al g p) ((vv (AA g p)).ofLp x) (0 x) (al g q) ((vv (AA g q)).ofLp x) (0 x) else qm_overlap (al g p) ((vv (AA g p)).ofLp x) (0 x) (al g q) ((vv (AA g q)).ofLp x) (0 x)) / 2 = (∑ j ∈ range 3, ∏ k ∈ range 3, if k = j then qm_slopes (al g p) (AA g p k) 0 (al g q) (AA g q k) 0 else qm_overlap (al g p) (AA g p k) 0 (al g q) (AA g q k) 0) / 2
   · simp only [Fin.sum_univ_three,Fin.prod_univ_three,sum_range_succ,prod_range_succ];simp [vv]
   --> a : ℕ;  x✝ : a ∈ range 4
   --> ⊢ (2 * Real.pi / (al g p + al g q) * hermiteSum (al g p) (vv (AA g p)) 0 (al g q) (vv (AA g q)) 0 fun t => hermiteCoulomb 0 (al g p + al g q) t (productCentre (al g p) (vv (AA g p)) (al g q) (vv (AA g q)) - vv (XX g a))) = 2 * Real.pi / (al g p + al g q) * kk g p q * boys 0 ((al g p + al g q) * ∑ k ∈ range 3, (cn g p q k - XX g a k) ^ 2)
   · simp [hermiteSum,hermiteCoulomb_zero,kk,cn,productCentre,vv,sum_range_succ,prod_range_succ,mul_assoc]
 --> ⊢ ∑ p ∈ range 60, ∑ q ∈ range 60, ∑ r ∈ range 60, ∑ s ∈ range 60, … * ∫ (y : Space) (z : Space), (bas g p * bas g q) y * (bas g r * bas g s) z / ‖y - z‖ = ∑ p ∈ range 60, ∑ q ∈ range 60, ∑ r ∈ range 60, ∑ s ∈ range 60, ((PP g p q + QQ g p q) * (PP g r s + QQ g r s) - PP g p s * PP g q r - QQ g p s * QQ g q r) * GG g p q r s
 · refine sum_congr rfl fun p hp=>sum_congr rfl fun q hq=>sum_congr rfl fun r hr=>sum_congr rfl fun s hs=>congrArg _ ?_
   --> p : ℕ;  hp : p ∈ range 60;  q : ℕ;  hq : q ∈ range 60;  r : ℕ;  hr : r ∈ range 60;  s : ℕ
   --> hs : s ∈ range 60
   --> ⊢ ∫ (y : Space) (z : Space), (bas g p * bas g q) y * (bas g r * bas g s) z / ‖y - z‖ = GG g p q r s
   simp only [bas,Pi.mul_apply]
   --> ⊢ ∫ (y : Space) (z : Space), gto (al g p) (vv (AA g p)) 0 y * gto (al g q) (vv (AA g q)) 0 y * (gto (al g r) (vv (AA g r)) 0 z * gto (al g s) (vv (AA g s)) 0 z) / ‖y - z‖ = GG g p q r s
   rw [gto_repulsion (P hp hq) (P hr hs)]
   simp [GG,hermiteSum,hermiteCoulomb_zero,kk,cn,productCentre,vv,sum_range_succ,prod_range_succ,mul_assoc]
end

-- Module Main
theorem Facts.J (h : _root_.Facts) : J.Facts :=
  ⟨h.1, h.2.1, h.2.2.1, trivial⟩
section
open QM Numerics Finset
lemma geo0 : molecule 15 8 geometryA=molecule 15 8 (nuc 0) := by
 unfold molecule
 --> ⊢ { mass := fun x => 1, potential := fun x => coulomb geometryA x + nuclearRepulsion geometryA, Allowed := Pauli 8 } = { mass := fun x => 1, potential := fun x => coulomb (nuc 0) x + nuclearRepulsion (nuc 0), Allowed := Pauli 8 }
 congr 1
 --> ⊢ (fun x => …) = …
 funext x
 --> x : Fin 15 → Space
 --> ⊢ coulomb geometryA x + nuclearRepulsion geometryA = coulomb (nuc 0) x + nuclearRepulsion (nuc 0)
 congr 1
 --> ⊢ coulomb geometryA x = coulomb (nuc 0) x
 · refine sum_congr rfl fun i _=>?_
   --> i : Fin 15;  x✝ : i ∈ univ
   --> ⊢ ∑ j < i, 1 / ‖x i - x j‖ - (List.map (fun n => n.1 / ‖x i - n.2‖) geometryA).sum = ∑ j < i, 1 / ‖x i - x j‖ - (List.map (fun n => n.1 / ‖x i - n.2‖) (nuc 0)).sum
   congr 1 <;> (rw [nuc,sum_nucleiOf]; /-> ⊢ … = ∑ a ∈ range 4, (ZZ 0 a, !₂[XX 0 a 0, XX 0 a 1, XX 0 a 2]).1 / ‖x i - (ZZ 0 a, !₂[XX 0 a 0, XX 0 a 1, XX 0 a 2]).2‖ -/ simp [geometryA,sum_range_succ,ZZ,XX] <;> ring)
 --> ⊢ nuclearRepulsion geometryA = nuclearRepulsion (nuc 0)
 · rw [nuc,nuclearRepulsion_nucleiOf]
   --> ⊢ nuclearRepulsion geometryA = ∑ a ∈ range 4, ∑ b ∈ range a, ZZ 0 a * ZZ 0 b / √(∑ k ∈ range 3, (XX 0 a k - XX 0 b k) ^ 2)
   simp only [geometryA,nuclearRepulsion,List.map,←dse]
   --> ⊢ [3 * 7 / ds 0 0 3.789 0 0 0.453, 3 * 4 / ds 0 0 3.789 0 0 (-2.402), 3 * 1 / ds 0 0 3.789 0 0 (-4.929)].sum + ([7 * 4 / ds 0 0 0.453 0 0 (-2.402), 7 * 1 / ds 0 0 0.453 0 0 (-4.929)].sum + ([4 * 1 / ds 0 0 (-2.402) 0 0 (-4.929)].sum + ([].sum + 0))) = …
   norm_num [sum_range_succ,ZZ,XX,ds] <;> ring
lemma geo1 : molecule 15 8 geometryB=molecule 15 8 (nuc 1) := by
 unfold molecule
 --> ⊢ { mass := fun x => 1, potential := fun x => coulomb geometryB x + nuclearRepulsion geometryB, Allowed := Pauli 8 } = { mass := fun x => 1, potential := fun x => coulomb (nuc 1) x + nuclearRepulsion (nuc 1), Allowed := Pauli 8 }
 congr 1
 --> ⊢ (fun x => …) = …
 funext x
 --> x : Fin 15 → Space
 --> ⊢ coulomb geometryB x + nuclearRepulsion geometryB = coulomb (nuc 1) x + nuclearRepulsion (nuc 1)
 congr 1
 --> ⊢ coulomb geometryB x = coulomb (nuc 1) x
 · refine sum_congr rfl fun i _=>?_
   --> i : Fin 15;  x✝ : i ∈ univ
   --> ⊢ ∑ j < i, 1 / ‖x i - x j‖ - (List.map (fun n => n.1 / ‖x i - n.2‖) geometryB).sum = ∑ j < i, 1 / ‖x i - x j‖ - (List.map (fun n => n.1 / ‖x i - n.2‖) (nuc 1)).sum
   congr 1 <;> (rw [nuc,sum_nucleiOf]; /-> ⊢ … = ∑ a ∈ range 4, (ZZ 1 a, !₂[XX 1 a 0, XX 1 a 1, XX 1 a 2]).1 / ‖x i - (ZZ 1 a, !₂[XX 1 a 0, XX 1 a 1, XX 1 a 2]).2‖ -/ simp [geometryB,sum_range_succ,ZZ,XX] <;> ring)
 --> ⊢ nuclearRepulsion geometryB = nuclearRepulsion (nuc 1)
 · rw [nuc,nuclearRepulsion_nucleiOf]
   --> ⊢ nuclearRepulsion geometryB = ∑ a ∈ range 4, ∑ b ∈ range a, ZZ 1 a * ZZ 1 b / √(∑ k ∈ range 3, (XX 1 a k - XX 1 b k) ^ 2)
   simp only [geometryB,nuclearRepulsion,List.map,←dse]
   --> ⊢ [3 * 7 / ds (-2.988) (-0.993) 0 (-25e-3) 0.618 0, 3 * 4 / ds (-2.988) (-0.993) 0 2.278 (-0.973) 0, 3 * 1 / ds (-2.988) (-0.993) 0 3e-2 2.548 0].sum + ([7 * 4 / ds (-25e-3) 0.618 0 2.278 (-0.973) 0, 7 * 1 / ds (-25e-3) 0.618 0 3e-2 2.548 0].sum + ([4 * 1 / ds 2.278 (-0.973) 0 3e-2 2.548 0].sum + ([].sum + 0))) = …
   norm_num [sum_range_succ,ZZ,XX,ds] <;> ring
theorem main : Facts → Claim (-37.352) ∧ ¬Claim (39.183) := by
 intro h
 --> h : Facts
 obtain ⟨a,b,c,_⟩ := h.J
 --> b : ∀ g < 2, (∀ p < 60, 0 < al g p) ∧ (∀ s < 2, ∀ i < 8, 0 < WW g s i i) ∧ nr g + ∑ p ∈ range 60, ∑ q ∈ range 60, (PP g p q + QQ g p q) * HH g p q + (∑ p ∈ range 60, ∑ q ∈ range 60, ∑ r ∈ range 60, ∑ s ∈ range 60, ((PP g p q + QQ g p q) * (PP g r s + QQ g r s) - PP g p s * PP g q r - QQ g p s * QQ g q r) * GG g p q r s) / 2 < hi g
 --> c : ∀ g < 8, (if g < 2 then tree g 20 0 0 0 26 else 1) = 1;  right✝ : True
 obtain ⟨a1,a2,a3,a4,a6⟩ := a 0 (by simp)
 --> a1 : ∀ a < 4, 0 < pz 0 a ∧ 0 < pk 0 a ∧ pz 0 a ^ 2 / 32 < pc 0 a ∧ pb 0 a < 20 ∧ 0 < ZZ 0 a ∧ ∀ k < 3, |XX 0 a k| < 6
 --> a2 : 0 < mu 0;  a3 : ∀ a < 24, 0 < qq 0 a;  a4 : ee 0 + ∑ a ∈ range 4, ZZ 0 a / 20 < 0
 --> a6 : lo 0 < nr 0 + 15 * (ee 0 - sc 0 0 / 2) - (∑ a ∈ range 24, ∑ b ∈ range 24, qq 0 a * sc 0 (if a = b then 0 else ds (YY 0 a 0) (YY 0 a 1) (YY 0 a 2) (YY 0 b 0) (YY 0 b 1) (YY 0 b 2)) * qq 0 b) / 2 - 2 * ∑ a ∈ range 4, (wt 0 a 0 + 4 * wt 0 a 1 + 9 * wt 0 a 2)
 obtain ⟨b1,b2,b3⟩ := b 0 (by simp)
 --> b1 : ∀ p < 60, 0 < al 0 p;  b2 : ∀ s < 2, ∀ i < 8, 0 < WW 0 s i i
 --> b3 : nr 0 + ∑ p ∈ range 60, ∑ q ∈ range 60, (PP 0 p q + QQ 0 p q) * HH 0 p q + (∑ p ∈ range 60, ∑ q ∈ range 60, ∑ r ∈ range 60, ∑ s ∈ range 60, ((PP 0 p q + QQ 0 p q) * (PP 0 r s + QQ 0 r s) - PP 0 p s * PP 0 q r - QQ 0 p s * QQ 0 q r) * GG 0 p q r s) / 2 < hi 0
 have l0 := lowerB 0 a1 a2 a3 a4 (by have t := c 0 (by decide); rw [if_pos (by decide)] at t; exact t) a6
 --> l0 : lo 0 ≤ (molecule 15 8 (nuc 0)).groundEnergy
 have u0 := (upperB 0 b1 b2).trans_lt b3
 --> u0 : (molecule 15 8 (nuc 0)).groundEnergy < hi 0
 obtain ⟨a1,a2,a3,a4,a6⟩ := a 1 (by simp)
 --> a1 : ∀ a < 4, 0 < pz 1 a ∧ 0 < pk 1 a ∧ pz 1 a ^ 2 / 32 < pc 1 a ∧ pb 1 a < 20 ∧ 0 < ZZ 1 a ∧ ∀ k < 3, |XX 1 a k| < 6
 --> a2 : 0 < mu 1;  a3 : ∀ a < 24, 0 < qq 1 a;  a4 : ee 1 + ∑ a ∈ range 4, ZZ 1 a / 20 < 0
 --> a6 : lo 1 < nr 1 + 15 * (ee 1 - sc 1 0 / 2) - (∑ a ∈ range 24, ∑ b ∈ range 24, qq 1 a * sc 1 (if a = b then 0 else ds (YY 1 a 0) (YY 1 a 1) (YY 1 a 2) (YY 1 b 0) (YY 1 b 1) (YY 1 b 2)) * qq 1 b) / 2 - 2 * ∑ a ∈ range 4, (wt 1 a 0 + 4 * wt 1 a 1 + 9 * wt 1 a 2)
 obtain ⟨b1,b2,b3⟩ := b 1 (by simp)
 --> b1 : ∀ p < 60, 0 < al 1 p;  b2 : ∀ s < 2, ∀ i < 8, 0 < WW 1 s i i
 --> b3 : nr 1 + ∑ p ∈ range 60, ∑ q ∈ range 60, (PP 1 p q + QQ 1 p q) * HH 1 p q + (∑ p ∈ range 60, ∑ q ∈ range 60, ∑ r ∈ range 60, ∑ s ∈ range 60, ((PP 1 p q + QQ 1 p q) * (PP 1 r s + QQ 1 r s) - PP 1 p s * PP 1 q r - QQ 1 p s * QQ 1 q r) * GG 1 p q r s) / 2 < hi 1
 have l1 := lowerB 1 a1 a2 a3 a4 (by have t := c 1 (by decide); rw [if_pos (by decide)] at t; exact t) a6
 --> l1 : lo 1 ≤ (molecule 15 8 (nuc 1)).groundEnergy
 have u1 := (upperB 1 b1 b2).trans_lt b3
 --> u1 : (molecule 15 8 (nuc 1)).groundEnergy < hi 1
 norm_num [lo,hi] at l0 l1 u0 u1
 --> l0 : -(114391 / 1000) ≤ (molecule 15 8 (nuc 0)).groundEnergy
 --> l1 : -(11623 / 100) ≤ (molecule 15 8 (nuc 1)).groundEnergy
 --> u0 : (molecule 15 8 (nuc 0)).groundEnergy < -(77047 / 1000)
 --> u1 : (molecule 15 8 (nuc 1)).groundEnergy < -(77039 / 1000)
 simp only [Claim,quantity,geo0,geo1,not_le]
 --> ⊢ -37.352 ≤ (molecule 15 8 (nuc 0)).groundEnergy - (molecule 15 8 (nuc 1)).groundEnergy ∧ (molecule 15 8 (nuc 0)).groundEnergy - (molecule 15 8 (nuc 1)).groundEnergy < 39.183
 constructor <;> linarith only [l0,l1,u0,u1]
end
```
